# MgSiNH₅: total scattering: bounds proved in Lean

## Problem

I want rigorous lower and upper bounds on the total X-ray scattering intensity, averaged over orientations, in the ground state of the molecule MgSiNH₅ (SMILES N[SiH2][MgH]). That is the mean of Σ sin(q rᵢⱼ)/(q rᵢⱼ) over all i and j, where each term with i = j counts as 1 and q = 0.74 bohr⁻¹. The Hamiltonian is the nonrelativistic Coulomb one, with fixed point nuclei, whose positions the Lean file below gives in bohr. If the lowest level is degenerate, I want the least value over its real wave functions.

## Result

The exact value is between 0 and 1444.000000000001.

## The claim in Lean 4

```lean
import Mathlib

open MeasureTheory

abbrev Space := EuclideanSpace ℝ (Fin 3)

/-- `N` quantum particles: their masses, their potential energy, and a condition on their wave function. -/
structure Particles (N : ℕ) where
  mass : Fin N → ℝ
  potential : (Fin N → Space) → ℝ
  Allowed : ((Fin N → Space) → ℝ) → Prop

def Particles.IsState {N : ℕ} (S : Particles N) (ψ : (Fin N → Space) → ℝ) : Prop :=
  ContDiff ℝ (⊤ : ℕ∞) ψ ∧ HasCompactSupport ψ ∧ S.Allowed ψ ∧ ∫ x, ψ x ^ 2 = 1

noncomputable def kinetic {N : ℕ} (mass : Fin N → ℝ) (ψ : (Fin N → Space) → ℝ)
    (x : Fin N → Space) : ℝ :=
  ∑ i, ∑ k, fderiv ℝ ψ x (Pi.single i (EuclideanSpace.single k 1)) ^ 2 / (2 * mass i)

noncomputable def Particles.energy {N : ℕ} (S : Particles N) (ψ : (Fin N → Space) → ℝ) : ℝ :=
  ∫ x, (kinetic S.mass ψ x + S.potential x * ψ x ^ 2)

noncomputable def Particles.groundEnergy {N : ℕ} (S : Particles N) : ℝ :=
  sInf (S.energy '' {ψ | S.IsState ψ})

/-- The Pauli principle for electrons, of which the first `up` have spin up and the rest spin down. -/
def Pauli {N : ℕ} (up : ℕ) (ψ : (Fin N → Space) → ℝ) : Prop :=
  ∀ i j : Fin N, i ≠ j → (i.val < up ↔ j.val < up) → ∀ x, ψ (x ∘ Equiv.swap i j) = -ψ x

/-- The Coulomb energy of electrons at `x`, among nuclei given as (charge, position). -/
noncomputable def coulomb {N : ℕ} (nuclei : List (ℝ × Space)) (x : Fin N → Space) : ℝ :=
  ∑ i, ((∑ j ∈ Finset.Iio i, 1 / ‖x i - x j‖) - (nuclei.map fun n => n.1 / ‖x i - n.2‖).sum)

/-- The Coulomb repulsion of the nuclei, with each pair counted once. -/
noncomputable def nuclearRepulsion : List (ℝ × Space) → ℝ
  | [] => 0
  | n :: rest => (rest.map fun m => n.1 * m.1 / ‖n.2 - m.2‖).sum + nuclearRepulsion rest

/-- `N` electrons, `up` of them with spin up, among fixed nuclei. -/
noncomputable def molecule (N up : ℕ) (nuclei : List (ℝ × Space)) : Particles N where
  mass _ := 1
  potential x := coulomb nuclei x + nuclearRepulsion nuclei
  Allowed := Pauli up

/-- The same particles, with a further condition on their wave function. -/
def Particles.restrict {N : ℕ} (S : Particles N) (P : ((Fin N → Space) → ℝ) → Prop) : Particles N :=
  { S with Allowed := fun ψ => S.Allowed ψ ∧ P ψ }

/-- The same particles, with `V` added to their potential energy. -/
def Particles.perturb {N : ℕ} (S : Particles N) (V : (Fin N → Space) → ℝ) : Particles N :=
  { S with potential := fun x => S.potential x + V x }

/-- The energy levels, by the min-max principle. They are counted from 0, with multiplicity. -/
noncomputable def Particles.level {N : ℕ} (S : Particles N) (k : ℕ) : ℝ :=
  sInf {E | ∃ ψ : Fin (k + 1) → (Fin N → Space) → ℝ, ∀ c : Fin (k + 1) → ℝ, ∑ a, c a ^ 2 = 1 →
    S.IsState (∑ a, c a • ψ a) ∧ S.energy (∑ a, c a • ψ a) ≤ E}

noncomputable def mean {N : ℕ} (f ψ : (Fin N → Space) → ℝ) : ℝ :=
  ∫ x, f x * ψ x ^ 2

/-- The value of `A` in the ground state, or its least value if there are several: the lower limit of
`A ψ` as the energy of `ψ` tends to the lowest. -/
noncomputable def Particles.groundValue {N : ℕ} (S : Particles N) (A : ((Fin N → Space) → ℝ) → ℝ) : ℝ :=
  sSup {a | ∃ ε > 0, ∀ ψ, S.IsState ψ → S.energy ψ ≤ S.groundEnergy + ε → a ≤ A ψ}

noncomputable def nuclei : List (ℝ × Space) :=
  [(7, !₂[-0.141, -2.153, 1.689]), (14, !₂[0.04, 1.169, 1.455]), (12, !₂[-0.065, 0.209, -3.09]),
   (1, !₂[1.367, -3.096, 0.976]), (1, !₂[-0.498, -2.879, 3.422]), (1, !₂[-2.129, 1.896, 3.087]),
   (1, !₂[2.236, 2.086, 3.004]), (1, !₂[0.24, -1.811, -5.604])]

noncomputable def quantity : ℝ :=
  (molecule 38 19 nuclei).groundValue (mean fun x => ∑ i, ∑ j, Real.sinc (0.74 * ‖x i - x j‖))

def Claim (bound : ℝ) : Prop :=
  bound ≤ quantity
```

No numerical facts are assumed, so `Facts` below is just `True`.

## Proof

Comments that start with `-->` or `/->` are Lean's own output: what is new in the first goal and its hypotheses before the next tactic, apart from very long entries. In them, … is a subterm that hasn't changed since that goal or hypothesis was last shown.

```lean
noncomputable def W (R:ℝ) (x k:Space) : ℝ := (Metric.ball (0:Space) R).indicator (fun k => Real.cos (inner ℝ k x)) k
lemma wi (R x) : Integrable (W R x) := by
  apply IntegrableOn.integrable_indicator _ measurableSet_ball
  --> ⊢ IntegrableOn (fun k => Real.cos (inner ℝ k x)) (Metric.ball 0 R) volume
  exact (ContinuousOn.integrableOn_compact (isCompact_closedBall _ _) (by fun_prop)).mono_set Metric.ball_subset_closedBall
lemma rot (R) (x y:Space) (h:‖x‖=‖y‖) : ∫ k,W R x k = ∫ k,W R y k := by
  obtain ⟨e,rfl⟩ : ∃ e:Space ≃ₗᵢ[ℝ] Space,e x=y := ⟨_,Submodule.reflection_sub h⟩
  --> ⊢ ∫ (k : Space), W R x k = ∫ (k : Space), W R (e x) k
  rw [← e.measurePreserving.integral_comp e.toHomeomorph.measurableEmbedding (W R (e x))]
  --> ⊢ ∫ (k : Space), W R x k = ∫ (x_1 : Space), W R (e x) (e x_1) ∂volume
  simp [W,Set.indicator]
lemma slice (R r:ℝ) (h:0<R) : ∫ k,W R (EuclideanSpace.single 0 r) k = ∫ t:ℝ, √(R^2-t^2)^2*Real.pi*Real.cos (r*t) := by
  let e := (MeasurableEquiv.piFinSuccAbove (fun _:Fin 3=>ℝ) 0).symm.trans (MeasurableEquiv.toLp 2 _)
  have m : MeasurePreserving e volume volume := (PiLp.volume_preserving_toLp (Fin 3)).comp (volume_preserving_piFinSuccAbove (fun _:Fin 3=>ℝ) 0).symm
  rw [← m.integral_comp']
  --> ⊢ ∫ (x : ℝ × (Fin 2 → ℝ)), W R (EuclideanSpace.single 0 r) (e x) = …
  refine (integral_prod _ (m.integrable_comp_of_integrable (wi _ _))).trans ?_
  --> ⊢ ∫ (x : ℝ) (y : Fin 2 → ℝ), (W R (EuclideanSpace.single 0 r) ∘ ⇑e) (x, y) = …
  congr 1; ext t
  --> t : ℝ  ⊢ ∫ (y : Fin 2 → ℝ), … (t, y) = …
  rw [← (PiLp.volume_preserving_ofLp (Fin 2)).integral_comp (MeasurableEquiv.toLp 2 _).symm.measurableEmbedding]
  --> ⊢ ∫ (x : WithLp 2 (Fin 2 → ℝ)), … (t, x.ofLp) ∂volume = …
  have a (v:EuclideanSpace ℝ (Fin 2)) : W R (EuclideanSpace.single 0 r) (e (t,v.ofLp)) = (Metric.ball 0 √(R^2-t^2)).indicator (fun _=>Real.cos (r*t)) v := by
    have b : e (t,v.ofLp) = !₂[t,v 0,v 1] := by ext i; /-> i : Fin (2 + 1)  ⊢ (e (t, v.ofLp)).ofLp i = !₂[t, v.ofLp 0, v.ofLp 1].ofLp i -/ fin_cases i <;> rfl
    have c : ‖!₂[t,v 0,v 1]‖<R ↔ ‖v‖<√(R^2-t^2) := by
      rw [Real.lt_sqrt (norm_nonneg _),EuclideanSpace.norm_sq_eq,EuclideanSpace.norm_eq,Real.sqrt_lt' h]
      --> ⊢ ∑ i, ‖!₂[t, v.ofLp 0, v.ofLp 1].ofLp i‖ ^ 2 < R ^ 2 ↔ ∑ i, ‖v.ofLp i‖ ^ 2 < R ^ 2 - t ^ 2
      simp [Fin.sum_univ_succ,lt_sub_iff_add_lt']
    simp [W,b,Set.indicator,c,EuclideanSpace.inner_single_right]
  --> a : ∀ (v : EuclideanSpace ℝ (Fin 2)), W R (EuclideanSpace.single 0 r) (e (t, v.ofLp)) = (Metric.ball 0 √(R ^ 2 - t ^ 2)).indicator (fun x => Real.cos (r * t)) v
  simp only [Function.comp,a]
  --> ⊢ ∫ (x : WithLp 2 (Fin 2 → ℝ)), (Metric.ball 0 √(R ^ 2 - t ^ 2)).indicator (fun x => Real.cos (r * t)) x ∂volume = …
  rw [integral_indicator_const _ measurableSet_ball]
  --> ⊢ volume.real (Metric.ball 0 √(R ^ 2 - t ^ 2)) • Real.cos (r * t) = …
  simp [Measure.real,Real.pi_pos.le]
noncomputable def G (r R:ℝ) := Real.pi*(R^2*(∫ t in -R..R,Real.cos (r*t))-∫ t in -R..R,t^2*Real.cos (r*t))
lemma wg (R x) (h:0<R) : G ‖x‖ R = ∫ k,W R x k := by
  rw [rot R x (EuclideanSpace.single 0 ‖x‖) (by simp),slice _ _ h,G,← intervalIntegral.integral_const_mul,← intervalIntegral.integral_sub (Continuous.intervalIntegrable (by fun_prop) _ _) (Continuous.intervalIntegrable (by fun_prop) _ _),← intervalIntegral.integral_const_mul,intervalIntegral.integral_of_le (by linarith),← integral_indicator measurableSet_Ioc]
  --> ⊢ ∫ (x_1 : ℝ), (Set.Ioc (-R) R).indicator (fun x_2 => Real.pi * (R ^ 2 * Real.cos (‖x‖ * x_2) - x_2 ^ 2 * Real.cos (‖x‖ * x_2))) x_1 ∂volume = ∫ (t : ℝ), √(R ^ 2 - t ^ 2) ^ 2 * Real.pi * Real.cos (‖x‖ * t)
  congr 1; ext t
  --> t : ℝ
  --> ⊢ (Set.Ioc (-R) R).indicator (fun x_1 => Real.pi * (R ^ 2 * Real.cos (‖x‖ * x_1) - x_1 ^ 2 * Real.cos (‖x‖ * x_1))) t = …
  simp only [Set.indicator,Set.mem_Ioc]
  --> ⊢ (if -R < t ∧ t ≤ R then Real.pi * (R ^ 2 * Real.cos (‖x‖ * t) - t ^ 2 * Real.cos (‖x‖ * t)) else 0) = …
  split_ifs with a
  --> a : -R < t ∧ t ≤ R
  --> ⊢ Real.pi * (R ^ 2 * Real.cos (‖x‖ * t) - t ^ 2 * Real.cos (‖x‖ * t)) = √(R ^ 2 - t ^ 2) ^ 2 * Real.pi * Real.cos (‖x‖ * t)
  · rw [Real.sq_sqrt (by nlinarith [a.1,a.2])]; /-> ⊢ … = (R ^ 2 - t ^ 2) * Real.pi * Real.cos (‖x‖ * t) -/ ring
  --> a : ¬(-R < t ∧ t ≤ R)  ⊢ 0 = √(R ^ 2 - t ^ 2) ^ 2 * Real.pi * Real.cos (‖x‖ * t)
  · rw [Real.sqrt_eq_zero_of_nonpos]; /-> ⊢ 0 = 0 ^ 2 * Real.pi * Real.cos (‖x‖ * t) -/ simp
    --> ⊢ R ^ 2 - t ^ 2 ≤ 0
    by_contra b
    --> b : ¬R ^ 2 - t ^ 2 ≤ 0  ⊢ False
    exact a ⟨by nlinarith,by nlinarith⟩
lemma dd (f:ℝ→ℝ) (h:Continuous f) (R:ℝ) : HasDerivAt (fun R=>∫ t in -R..R,f t) (f R+f (-R)) R := by
  have a (s) := (h.integral_hasStrictDerivAt 0 s).hasDerivAt
  --> a : ∀ (s : ℝ), HasDerivAt (fun u => ∫ (x : ℝ) in 0..u, f x) (f s) s
  have b := (a R).fun_sub ((a (-R)).comp R (hasDerivAt_neg R))
  --> b : HasDerivAt (fun i => (∫ (x : ℝ) in 0..i, f x) - ((fun u => ∫ (x : ℝ) in 0..u, f x) ∘ Neg.neg) i) (f R - f (-R) * -1) R
  simpa [intervalIntegral.integral_interval_sub_left (h.intervalIntegrable _ _) (h.intervalIntegrable _ _)] using b
lemma gd (r R:ℝ) (h:R≠0) : HasDerivAt (G r) (4*Real.pi*R^2*Real.sinc (R*r)) R := by
  refine ((((hasDerivAt_pow 2 R).mul (dd (fun t=>Real.cos (r*t)) (by fun_prop) R)).sub (dd (fun t=>t^2*Real.cos (r*t)) (by fun_prop) R)).const_mul Real.pi).congr_deriv ?_
  --> ⊢ Real.pi * ((↑2 * R ^ (2 - 1) * ∫ (t : ℝ) in -R..R, Real.cos (r * t)) + R ^ 2 * (Real.cos (r * R) + Real.cos (r * -R)) - (R ^ 2 * Real.cos (r * R) + (-R) ^ 2 * Real.cos (r * -R))) = 4 * Real.pi * R ^ 2 * Real.sinc (R * r)
  by_cases a:r=0
  --> a : r = 0
  · simp [a]; /-> ⊢ Real.pi * (2 * R * (R + R) + R ^ 2 * (1 + 1) - (R ^ 2 + R ^ 2)) = 4 * Real.pi * R ^ 2 -/ ring
  --> a : ¬r = 0
  · rw [intervalIntegral.integral_comp_mul_left Real.cos a]
    --> ⊢ Real.pi * ((↑2 * R ^ (2 - 1) * r⁻¹ • ∫ (x : ℝ) in r * -R..r * R, Real.cos x) + … - …) = …
    simp [Real.sinc,a,h,mul_comm R r]; field_simp; /-> ⊢ (1 + 1) * (2 * Real.sin (R * r) + R * r * Real.cos (R * r) - R * r * Real.cos (R * r)) = Real.sin (R * r) * 4 -/ ring
lemma psd (x:Fin 38→Space) (q:ℝ) (h:0<q) : 0≤∑ i,∑ j,Real.sinc (q*‖x i-x j‖) := by
  have I (R) := integrable_finset_sum Finset.univ fun (p:Fin 38×Fin 38) _=>wi R (x p.1-x p.2)
  --> I : ∀ (R : ℝ), Integrable (fun a => ∑ i, W R (x i.1 - x i.2) a) volume
  have m : MonotoneOn (fun R=>∑ p:Fin 38×Fin 38,G ‖x p.1-x p.2‖ R) (Set.Ioi 0) := by
    intro a ha b hb l
    --> a : ℝ;  ha : a ∈ Set.Ioi 0;  b : ℝ;  hb : b ∈ Set.Ioi 0;  l : a ≤ b
    --> ⊢ (fun R => ∑ p, G ‖x p.1 - x p.2‖ R) a ≤ (fun R => ∑ p, G ‖x p.1 - x p.2‖ R) b
    simp only [wg a _ ha,wg b _ hb]
    --> ⊢ ∑ x_1, ∫ (k : Space), W a (x x_1.1 - x x_1.2) k ≤ ∑ x_1, ∫ (k : Space), W b (x x_1.1 - x x_1.2) k
    rw [← integral_finset_sum _ fun _ _=>wi _ _,← integral_finset_sum _ fun _ _=>wi _ _]
    --> ⊢ ∫ (a_1 : Space), ∑ i, W a (x i.1 - x i.2) a_1 ≤ ∫ (a : Space), ∑ i, W b (x i.1 - x i.2) a
    refine integral_mono (I a) (I b) fun k=>?_
    --> k : Space  ⊢ ∑ i, W a (x i.1 - x i.2) k ≤ ∑ i, W b (x i.1 - x i.2) k
    by_cases u:‖k‖<a
    --> u : ‖k‖ < a
    · simp [W,u,u.trans_le l]
    --> u : ¬‖k‖ < a
    by_cases v:‖k‖<b
    --> v : ‖k‖ < b
    · simp only [W,Set.indicator,mem_ball_zero_iff,u,v,if_true,if_false,Finset.sum_const_zero,inner_sub_right,Real.cos_sub,Finset.sum_add_distrib,Fintype.sum_prod_type,← Finset.sum_mul_sum]
      --> ⊢ 0 ≤ (∑ i, Real.cos (inner ℝ k (x i))) * ∑ i, Real.cos (inner ℝ k (x i)) + (∑ i, Real.sin (inner ℝ k (x i))) * ∑ i, Real.sin (inner ℝ k (x i))
      exact add_nonneg (mul_self_nonneg _) (mul_self_nonneg _)
    --> v : ¬‖k‖ < b
    · simp [W,u,v]
  have d := HasDerivAt.fun_sum (u:=Finset.univ) fun (p:Fin 38×Fin 38) _=>gd ‖x p.1-x p.2‖ q h.ne'
  --> d : HasDerivAt (fun y => ∑ i, G ‖x i.1 - x i.2‖ y) (∑ i, 4 * Real.pi * q ^ 2 * Real.sinc (q * ‖x i.1 - x i.2‖)) q
  have n := m.derivWithin_nonneg (x:=q)
  --> n : 0 ≤ derivWithin (fun R => ∑ p, G ‖x p.1 - x p.2‖ R) (Set.Ioi 0) q
  rw [derivWithin_of_isOpen isOpen_Ioi h,d.deriv,← Finset.mul_sum,Fintype.sum_prod_type] at n
  --> n : 0 ≤ 4 * Real.pi * q ^ 2 * ∑ x_1, ∑ y, Real.sinc (q * ‖x (x_1, y).1 - x (x_1, y).2‖)
  exact nonneg_of_mul_nonneg_right n (by positivity)
lemma gv (S:Particles 38) (A) (h:∀ ψ,S.IsState ψ → A ψ∈Set.Icc (0:ℝ) 1444) : S.groundValue A∈Set.Icc (0:ℝ) 1444 := by
  unfold Particles.groundValue
  --> ⊢ sSup {a | ∃ ε > 0, ∀ (ψ : (Fin 38 → Space) → ℝ), S.IsState ψ → S.energy ψ ≤ S.groundEnergy + ε → a ≤ A ψ} ∈ Set.Icc 0 1444
  by_cases e:∃ ψ,S.IsState ψ
  --> e : ∃ ψ, S.IsState ψ
  · refine ⟨Real.sSup_nonneg' ⟨0,⟨1,one_pos,fun p s _=>(h p s).1⟩,le_rfl⟩,Real.sSup_le ?_ (by norm_num)⟩
    --> ⊢ ∀ x ∈ …, x ≤ 1444
    rintro a ⟨ε,p,H⟩
    --> a ε : ℝ;  p : ε > 0
    --> H : ∀ (ψ : (Fin 38 → Space) → ℝ), S.IsState ψ → S.energy ψ ≤ S.groundEnergy + ε → a ≤ A ψ  ⊢ a ≤ 1444
    obtain ⟨_,⟨ψ,s,rfl⟩,l⟩ := Real.lt_sInf_add_pos (Set.Nonempty.image S.energy (s:={ψ|S.IsState ψ}) e) p
    --> ψ : (Fin 38 → Space) → ℝ;  s : ψ ∈ {ψ | S.IsState ψ}
    --> l : S.energy ψ < sInf (S.energy '' {ψ | S.IsState ψ}) + ε
    exact (H ψ s l.le).trans (h ψ s).2
  --> e : ¬∃ ψ, S.IsState ψ
  · simp [not_exists.mp e,show ∃ e:ℝ,0<e from ⟨1,one_pos⟩]
theorem main : Facts → Claim (0) ∧ ¬Claim (1444.000000000001) := by
  intro _
  --> a✝ : Facts
  have h : quantity∈Set.Icc (0:ℝ) 1444 := by
    refine gv _ _ fun ψ s=>?_
    --> ψ : (Fin 38 → Space) → ℝ;  s : (molecule 38 19 nuclei).IsState ψ
    --> ⊢ mean (fun x => ∑ i, ∑ j, Real.sinc (0.74 * ‖x i - x j‖)) ψ ∈ Set.Icc 0 1444
    have n (x) := mul_nonneg (psd x 0.74 (by norm_num)) (sq_nonneg (ψ x))
    --> n : ∀ (x : Fin 38 → Space), 0 ≤ (∑ i, ∑ j, Real.sinc (0.74 * ‖x i - x j‖)) * ψ x ^ 2
    refine ⟨integral_nonneg n,(integral_mono_of_nonneg (.of_forall n) ((integrable_of_integral_eq_one s.2.2.2).const_mul 1444) (.of_forall fun x=>?_)).trans (by rw [integral_const_mul,s.2.2.2,mul_one])⟩
    --> x : Fin 38 → Space
    --> ⊢ (fun x => (∑ i, ∑ j, Real.sinc (0.74 * ‖x i - x j‖)) * ψ x ^ 2) x ≤ (fun x => 1444 * ψ x ^ 2) x
    refine mul_le_mul_of_nonneg_right ?_ (sq_nonneg _)
    --> ⊢ ∑ i, ∑ j, Real.sinc (0.74 * ‖x i - x j‖) ≤ 1444
    exact (Finset.sum_le_sum fun i _=>Finset.sum_le_sum fun j _=>Real.sinc_le_one _).trans (by norm_num)
  exact ⟨h.1,not_le.2 (h.2.trans_lt (by norm_num))⟩
```
